# Two isomers of BeLiNH: bounds proved in Lean

## Problem

I want rigorous lower and upper bounds on the ground-state energy of BeLiNH at a geometry A minus that at a geometry B, in hartree. A is the radical BeLiNH (SMILES [Li][N][BeH]). B is the cluster BeLiNH. The Hamiltonian is the nonrelativistic Coulomb one, with fixed point nuclei, and each energy includes their repulsion. The Lean file below gives their positions in bohr. Each energy is the infimum over states of every spin.

## Result

The exact value is between -31.1117 and 32.2716.

## The claim in Lean 4

```lean
import Mathlib

open MeasureTheory

abbrev Space := EuclideanSpace ℝ (Fin 3)

/-- `N` quantum particles: their masses, their potential energy, and a condition on their wave function. -/
structure Particles (N : ℕ) where
  mass : Fin N → ℝ
  potential : (Fin N → Space) → ℝ
  Allowed : ((Fin N → Space) → ℝ) → Prop

def Particles.IsState {N : ℕ} (S : Particles N) (ψ : (Fin N → Space) → ℝ) : Prop :=
  ContDiff ℝ (⊤ : ℕ∞) ψ ∧ HasCompactSupport ψ ∧ S.Allowed ψ ∧ ∫ x, ψ x ^ 2 = 1

noncomputable def kinetic {N : ℕ} (mass : Fin N → ℝ) (ψ : (Fin N → Space) → ℝ)
    (x : Fin N → Space) : ℝ :=
  ∑ i, ∑ k, fderiv ℝ ψ x (Pi.single i (EuclideanSpace.single k 1)) ^ 2 / (2 * mass i)

noncomputable def Particles.energy {N : ℕ} (S : Particles N) (ψ : (Fin N → Space) → ℝ) : ℝ :=
  ∫ x, (kinetic S.mass ψ x + S.potential x * ψ x ^ 2)

noncomputable def Particles.groundEnergy {N : ℕ} (S : Particles N) : ℝ :=
  sInf (S.energy '' {ψ | S.IsState ψ})

/-- The Pauli principle for electrons, of which the first `up` have spin up and the rest spin down. -/
def Pauli {N : ℕ} (up : ℕ) (ψ : (Fin N → Space) → ℝ) : Prop :=
  ∀ i j : Fin N, i ≠ j → (i.val < up ↔ j.val < up) → ∀ x, ψ (x ∘ Equiv.swap i j) = -ψ x

/-- The Coulomb energy of electrons at `x`, among nuclei given as (charge, position). -/
noncomputable def coulomb {N : ℕ} (nuclei : List (ℝ × Space)) (x : Fin N → Space) : ℝ :=
  ∑ i, ((∑ j ∈ Finset.Iio i, 1 / ‖x i - x j‖) - (nuclei.map fun n => n.1 / ‖x i - n.2‖).sum)

/-- The Coulomb repulsion of the nuclei, with each pair counted once. -/
noncomputable def nuclearRepulsion : List (ℝ × Space) → ℝ
  | [] => 0
  | n :: rest => (rest.map fun m => n.1 * m.1 / ‖n.2 - m.2‖).sum + nuclearRepulsion rest

/-- `N` electrons, `up` of them with spin up, among fixed nuclei. -/
noncomputable def molecule (N up : ℕ) (nuclei : List (ℝ × Space)) : Particles N where
  mass _ := 1
  potential x := coulomb nuclei x + nuclearRepulsion nuclei
  Allowed := Pauli up

/-- The same particles, with a further condition on their wave function. -/
def Particles.restrict {N : ℕ} (S : Particles N) (P : ((Fin N → Space) → ℝ) → Prop) : Particles N :=
  { S with Allowed := fun ψ => S.Allowed ψ ∧ P ψ }

/-- The same particles, with `V` added to their potential energy. -/
def Particles.perturb {N : ℕ} (S : Particles N) (V : (Fin N → Space) → ℝ) : Particles N :=
  { S with potential := fun x => S.potential x + V x }

/-- The energy levels, by the min-max principle. They are counted from 0, with multiplicity. -/
noncomputable def Particles.level {N : ℕ} (S : Particles N) (k : ℕ) : ℝ :=
  sInf {E | ∃ ψ : Fin (k + 1) → (Fin N → Space) → ℝ, ∀ c : Fin (k + 1) → ℝ, ∑ a, c a ^ 2 = 1 →
    S.IsState (∑ a, c a • ψ a) ∧ S.energy (∑ a, c a • ψ a) ≤ E}

noncomputable def mean {N : ℕ} (f ψ : (Fin N → Space) → ℝ) : ℝ :=
  ∫ x, f x * ψ x ^ 2

/-- The value of `A` in the ground state, or its least value if there are several: the lower limit of
`A ψ` as the energy of `ψ` tends to the lowest. -/
noncomputable def Particles.groundValue {N : ℕ} (S : Particles N) (A : ((Fin N → Space) → ℝ) → ℝ) : ℝ :=
  sSup {a | ∃ ε > 0, ∀ ψ, S.IsState ψ → S.energy ψ ≤ S.groundEnergy + ε → a ≤ A ψ}

noncomputable def geometryA : List (ℝ × Space) :=
  [(3, !₂[0, 0, 3.789]), (7, !₂[0, 0, 0.453]), (4, !₂[0, 0, -2.402]),
   (1, !₂[0, 0, -4.929])]

noncomputable def geometryB : List (ℝ × Space) :=
  [(3, !₂[-2.988, -0.993, 0]), (7, !₂[-0.025, 0.618, 0]), (4, !₂[2.278, -0.973, 0]),
   (1, !₂[0.03, 2.548, 0])]

noncomputable def quantity : ℝ :=
  (molecule 15 8 geometryA).groundEnergy
    - (molecule 15 8 geometryB).groundEnergy

def Claim (bound : ℝ) : Prop :=
  bound ≤ quantity
```

## Numerical facts

These assertions were checked in ball arithmetic. The proof assumes them, as the proposition `Facts` about exact real numbers, with their definitions in the namespace `Numerics`. A body of `...` stands for an array in the certificate.

```python
# Left out here: 62 repetitive lines, which define qm_gauss_derivative, qm_gauss_coefficient, qm_boys_down, qm_hermite_coulomb, qm_expansion, qm_product, qm_overlap, qm_slopes, qm_triple.

def low(m: Nat) -> Real: ...
def lev(m: Nat) -> Real: ...
def upp(m: Nat) -> Real: ...
def par(m: Nat, i: Nat, a: Nat) -> Real: ...
def ex(m: Nat, p: Nat) -> Real: ...
def cen(m: Nat, p: Nat, k: Nat) -> Real: ...
def co(m: Nat, s: Nat, i: Nat, p: Nat) -> Real: ...
def bn(m: Nat, s: Nat, a: Nat, i: Nat) -> Real: ...
def ZZ(a: Nat) -> Real:
    return real(3) if a==0 else real(7) if a==1 else real(4) if a==2 else real(1)
def XX(m: Nat, a: Nat, k: Nat) -> Real:
    return (((real(0) if k==0 else real(0) if k==1 else real(3.789)) if a==0 else (real(0) if k==0 else real(0) if k==1 else real(0.453)) if a==1 else (real(0) if k==0 else real(0) if k==1 else real(-2.402)) if a==2 else (real(0) if k==0 else real(0) if k==1 else real(-4.929))) if m==0 else ((real(-2.988) if k==0 else real(-0.993) if k==1 else real(0)) if a==0 else (real(-0.025) if k==0 else real(0.618) if k==1 else real(0)) if a==1 else (real(2.278) if k==0 else real(-0.973) if k==1 else real(0)) if a==2 else (real(0.03) if k==0 else real(2.548) if k==1 else real(0))))
def dd(m: Nat, a: Nat, b: Nat) -> Real:
    return sqrt(sum((XX(m,a,k)-XX(m,b,k))**2 for k in range(3)))
@table(2,4,4)
def dt(m: Nat, a: Nat, b: Nat) -> Real:
    return 0 if a==b else dd(m,a,b)
def nr(m: Nat) -> Real:
    return sum(ZZ(a)*ZZ(b)/dd(m,a,b) for a in range(4) for b in range(a))
def pt(m: Nat, a: Nat) -> Real:
    return par(m,0,a)
def pz(m: Nat, a: Nat) -> Real:
    return par(m,1,a)
def pa(m: Nat, a: Nat) -> Real:
    return par(m,2,a)
def pv(m: Nat, a: Nat) -> Real:
    return par(m,3,a)
def pb(m: Nat, a: Nat) -> Real:
    return par(m,4,a)
def pq(m: Nat, a: Nat) -> Real:
    return par(m,5,a)
def pw(m: Nat) -> Real:
    return par(m,6,0)
def so(x: Real, y: Real) -> Real:
    return 2*(1/sqrt(x))/sqrt(pi)*boys(0,(1/sqrt(x))**2*y**2)
def gg(x: Real, y: Real) -> Real:
    return exp(-x*y**2)**2
@table(51201)
def ed(j: Nat) -> Real:
    return 2.5001237*real(j)/(51300-real(j))
def fl(m: Nat, a: Nat, j: Nat) -> Real:
    return min(pq(m,a)*so(pw(m)+pv(m,a),ed(j)),pq(m,a)*(0 if j==51199 else so(pw(m)+pv(m,a),ed(j+1))))-pt(m,a)*pz(m,a)*(1/ed(j) if j==51199 else 2*pa(m,a)*ed(j+1) if j==0 else (1-gg(pa(m,a),ed(j+1)))/ed(j))-pt(m,a)*(pz(m,a)**2/8+3*pa(m,a))*gg(pa(m,a),ed(j))+2*pt(m,a)*pa(m,a)**2*(0 if j==51199 else gg(pa(m,a),ed(j+1))*ed(j)**2)
def rf(m: Nat) -> Real:
    return sum(pq(m,a)*so(pv(m,a)+pv(m,b),dt(m,a//4,b//4))*pq(m,b) for a in range(16) for b in range(16))
def wt(m: Nat, a: Nat) -> Real:
    return pt(m,a)*(3*pz(m,a)**5/(8*pi))
def tr(m: Nat) -> Real:
    return sum(wt(m,a)*(exp(pb(m,a)**2/(2*pa(m,a)))*(pi/(pz(m,a)+pb(m,a))**3)) for a in range(16))
@table(2,54,54)
def ov(m: Nat, p: Nat, q: Nat) -> Real:
    return prod(qm_overlap(ex(m,p),cen(m,p,k),0,ex(m,q),cen(m,q,k),0) for k in range(3))
@table(2,54,54)
def ee(m: Nat, p: Nat, q: Nat) -> Real:
    return ex(m,p)+ex(m,q)
@table(2,54,54,3)
def pc(m: Nat, p: Nat, q: Nat, k: Nat) -> Real:
    return (ex(m,p)*cen(m,p,k)+ex(m,q)*cen(m,q,k))/ee(m,p,q)
@table(2,54,54)
def kk(m: Nat, p: Nat, q: Nat) -> Real:
    return qm_product(ex(m,p),cen(m,p,0),0,ex(m,q),cen(m,q,0),0,0)*qm_product(ex(m,p),cen(m,p,1),0,ex(m,q),cen(m,q,1),0,0)*qm_product(ex(m,p),cen(m,p,2),0,ex(m,q),cen(m,q,2),0,0)
def ki(m: Nat, p: Nat, q: Nat, k: Nat) -> Real:
    return prod((qm_slopes(ex(m,p),cen(m,p,j),0,ex(m,q),cen(m,q,j),0) if j==k else qm_overlap(ex(m,p),cen(m,p,j),0,ex(m,q),cen(m,q,j),0)) for j in range(3))
def nu(m: Nat, p: Nat, q: Nat, a: Nat) -> Real:
    return 2*pi/ee(m,p,q)*kk(m,p,q)*boys(0,ee(m,p,q)*sum((pc(m,p,q,k)-XX(m,a,k))**2 for k in range(3)))
def hh(m: Nat, p: Nat, q: Nat) -> Real:
    return sum(ki(m,p,q,k)/2 for k in range(3))-sum(ZZ(a)*nu(m,p,q,a) for a in range(4))
def er(m: Nat, p: Nat, q: Nat, r: Nat, s: Nat) -> Real:
    return 2*pi**2*sqrt(pi/(ee(m,p,q)+ee(m,r,s)))/(ee(m,p,q)*ee(m,r,s))*kk(m,p,q)*kk(m,r,s)*boys(0,ee(m,p,q)*ee(m,r,s)/(ee(m,p,q)+ee(m,r,s))*sum((pc(m,p,q,k)-pc(m,r,s,k))**2 for k in range(3)))
@table(2,2,8,8)
def WW(m: Nat, s: Nat, i: Nat, j: Nat) -> Real:
    return sum(co(m,s,j,p)*sum(ov(m,p,q)*co(m,s,i,q) for q in range(54)) for p in range(54))-sum(WW(m,s,k,j)*WW(m,s,k,i)/WW(m,s,k,k) for k in range(i))
@table(2,2,8,54)
def UU(m: Nat, s: Nat, i: Nat, p: Nat) -> Real:
    return (co(m,s,i,p)-sum(WW(m,s,k,i)/sqrt(WW(m,s,k,k))*UU(m,s,k,p) for k in range(i)))/sqrt(WW(m,s,i,i))
@table(2,54,54)
def PP(m: Nat, p: Nat, q: Nat) -> Real:
    return sum(UU(m,0,i,p)*UU(m,0,i,q) for i in range(8))
@table(2,54,54)
def QQ(m: Nat, p: Nat, q: Nat) -> Real:
    return sum(UU(m,1,i,p)*UU(m,1,i,q) for i in range(7))
def en(m: Nat) -> Real:
    return nr(m)+sum((PP(m,p,q)+QQ(m,p,q))*hh(m,p,q) for p in range(54) for q in range(54))+sum(((PP(m,p,q)+QQ(m,p,q))*(PP(m,r,s)+QQ(m,r,s))-PP(m,p,s)*PP(m,q,r)-QQ(m,p,s)*QQ(m,q,r))*er(m,p,q,r,s) for p in range(54) for q in range(54) for r in range(54) for s in range(54))/2
@table(2,4,4,200,200)
def ok(m: Nat, a: Nat, b: Nat, i: Nat, j: Nat) -> Nat:
    return 1 if a==b or ((i==199 or ed(256*j)<=ed(256*(i+1))+dt(m,a,b)) and (j==199 or ed(256*i)<=ed(256*(j+1))+dt(m,a,b)) and (i==199 or j==199 or dt(m,a,b)<=ed(256*(i+1))+ed(256*(j+1)))) else 0
assert all(all(0<pt(m,a) and 0<pz(m,a) and 0<pa(m,a) and 0<pv(m,a) and 0<pb(m,a) for a in range(16)) for m in range(2))
assert all(0<pw(m) for m in range(2))
assert all(all(ZZ(a)<=sum(pt(m,4*a+k)*pz(m,4*a+k) for k in range(4)) for a in range(4)) for m in range(2))
assert all(all(all(bn(m,0,a,j//256)<=sum(fl(m,4*a+k,j) for k in range(4)) and bn(m,1,a,j//256)<= -sum(pt(m,4*a+k)*gg(pa(m,4*a+k),ed(j)) for k in range(4)) for j in range(51200)) for a in range(4)) for m in range(2))
assert all(all(all(all(ok(m,0,1,i,j)==0 or all(ok(m,0,2,i,k)==0 or ok(m,1,2,j,k)==0 or all(ok(m,0,3,i,l)==0 or ok(m,1,3,j,l)==0 or ok(m,2,3,k,l)==0 or (lev(m) if s==0 else -1)<=bn(m,s,0,i)+bn(m,s,1,j)+bn(m,s,2,k)+bn(m,s,3,l) for l in range(200)) for k in range(200)) for j in range(200)) for i in range(200)) for s in range(2)) for m in range(2))
assert all(low(m)<=15*lev(m)-2*tr(m)+nr(m)-15*(1/sqrt(2*pi*pw(m)))-rf(m)/2 for m in range(2))
assert all(all(0<ex(m,p) for p in range(54)) for m in range(2))
assert all(all(all(0<WW(m,s,i,i) for i in range(8-s)) for s in range(2)) for m in range(2))
assert all(en(m)<=upp(m) for m in range(2))

assert -31.1117<low(0)-upp(1)
assert upp(0)-low(1)<32.2716
```

The certificate's arrays, by value or by size: low = [-108.13220754741795, -109.29571371049134]; lev = [-0.2999668654203868, -0.06343028736475145]; par: 2 × 7 × 16; upp = [-77.02424369479091, -77.02065235221468]; ex: 2 × 54; cen: 2 × 54 × 3; co: 2 × 2 × 8 × 54; bn: 2 × 2 × 4 × 200.

## Proof

Comments that start with `-->` or `/->` are Lean's own output: what is new in the first goal and its hypotheses before the next tactic, apart from very long entries. In them, … is a subterm that hasn't changed since that goal or hypothesis was last shown.

```lean
-- Left out here: 1348 repetitive declarations (Config, unit, unitOf, …, Facts).
section
section
open QM Numerics Finset Real
lemma locGap {a z:ℝ} (ha:0<a) (hz:0<z) (c:Space) {u:Space→ℝ} (hu:Test u) :
  0  ≤  (∫x, (gg a ‖x-c‖*gradSq u x/2 + gg a ‖x-c‖*(-z/‖x-c‖+z^2/8+3*a-2*a^2*‖x-c‖^2)*u x^2)) + 3*z^5/(8*π)*(∫x,(rexp (-z*‖x-c‖)*rexp (-a*‖x-c‖^2))*u x)^2 := by
  obtain ⟨f,hf⟩ : ∃f:Space→ℝ, f=fun x=>rexp (-a*‖x-c‖^2) := ⟨_,rfl⟩
  have fg : f=gto a c (fun _=>0) := by ext x; /-> x : Space  ⊢ f x = gto a c (fun x => 0) x -/ simp [hf,gto]
  --> fg : f = gto a c fun x => 0
  have sm : ContDiff ℝ (⊤:ℕ∞) f := by rw [fg];/-> ⊢ ContDiff ℝ (↑⊤) (gto a c fun x => 0) -/ fun_prop
  have tf : Trial f := by rw [hf];/-> ⊢ Trial fun x => rexp (-a * ‖x - c‖ ^ 2) -/ fun_prop (disch:=positivity)
  have fx (x) : rexp (-a*‖x-c‖^2)=f x := by rw [hf]
  have d (k x) : pd (unit k) (pd (unit k) f) x=(4*a^2*(x k-c k)^2-2*a)*f x := by
    have df : Differentiable ℝ f := sm.differentiable (by simp)
    have e : pd (unit k) f=fun x=>(-2*a)*((x k-c k)*f x) := by
      ext x
      --> ⊢ pd (unit k) f x = -2 * a * ((x.ofLp k - c.ofLp k) * f x)
      rw [hf,pd_exp ((hasFDerivAt_sub_const c).norm_sq.differentiableAt.const_mul _),pd_const_mul,pd_norm_sq]; /-> ⊢ rexp (-a * ‖x - c‖ ^ 2) * (-a * (2 * (x.ofLp k - c.ofLp k))) = -2 * a * ((x.ofLp k - c.ofLp k) * (fun x => rexp (-a * ‖x - c‖ ^ 2)) x) -/ ring
    rw [e,pd_const_mul,pd_mul (by fun_prop) (df x),pd_sub (by fun_prop) (by fun_prop),pd_coord,pd_const,e]
    --> ⊢ -2 * a * (((if k = k then 1 else 0) - 0) * f x + (x.ofLp k - c.ofLp k) * (fun x => -2 * a * ((x.ofLp k - c.ofLp k) * f x)) x) = …
    simp;/-> ⊢ -(2 * a * (f x + -((x.ofLp k - c.ofLp k) * (2 * a * ((x.ofLp k - c.ofLp k) * f x))))) = … -/ ring
  have tu : Test fun x=>f x*u x := ⟨sm.mul hu.smooth,hu.compact.mul_left⟩
  have g := hydrogen_gap hz c tu
  --> g : (-z ^ 2 / 8 * ∫ (x : Space), (f x * u x) ^ 2) - 3 * z ^ 5 / (8 * π) * (∫ (x : Space), rexp (-z * ‖x - c‖) * (f x * u x)) ^ 2 ≤ form₁ (fun x => -z / ‖x - c‖) (fun x => f x * u x) fun x => f x * u x
  rw [form₁_self (by fun_prop) tu.trial] at g
  --> g : … ≤ (∫ (x : Space), gradSq (fun x => f x * u x) x) / 2 + ∫ (x : Space), -z / ‖x - c‖ * (f x * u x) ^ 2
  unfold gradSq at g
  --> g : … ≤ (∫ (x : Space), ∑ k, pd (unit k) (fun x => f x * u x) x ^ 2) / 2 + …
  rw [integral_finsetSum _ (by intros;fun_prop)] at g
  --> g : … ≤ (∑ i, ∫ (a : Space), pd (unit i) (fun x => f x * u x) a ^ 2) / 2 + …
  simp only [integral_pd_mul_sq sm hu,d] at g
  --> g : … ≤ (∑ x, ((∫ (x_1 : Space), f x_1 ^ 2 * pd (unit x) u x_1 ^ 2) - ∫ (x_1 : Space), f x_1 * ((4 * a ^ 2 * (x_1.ofLp x - c.ofLp x) ^ 2 - 2 * a) * f x_1) * u x_1 ^ 2)) / 2 + …
  have e (x) : gg a ‖x-c‖*gradSq u x/2 + gg a ‖x-c‖*(-z/‖x-c‖+z^2/8+3*a-2*a^2*‖x-c‖^2)*u x^2 = (∑k,(f x^2*pd (unit k) u x^2-f x*((4*a^2*(x k-c k)^2-2*a)*f x)*u x^2))/2+ -z/‖x-c‖*(f x*u x)^2+z^2/8*(f x*u x)^2 := by
    simp only [gg,fx]
    --> ⊢ f x ^ 2 * gradSq u x / 2 + f x ^ 2 * … * u x ^ 2 = (∑ x_1, (f x ^ 2 * pd (unit x_1) u x ^ 2 - f x * ((4 * a ^ 2 * (x.ofLp x_1 - c.ofLp x_1) ^ 2 - 2 * a) * f x) * u x ^ 2)) / 2 + -z / ‖x - c‖ * (f x * u x) ^ 2 + z ^ 2 / 8 * (f x * u x) ^ 2
    simp only [EuclideanSpace.real_norm_sq_eq,gradSq,Fin.sum_univ_three,PiLp.sub_apply];ring
  simp only [e,fx]
  --> ⊢ 0 ≤ (∫ (x : Space), (∑ x_1, (f x ^ 2 * pd (unit x_1) u x ^ 2 - f x * ((4 * a ^ 2 * (x.ofLp x_1 - c.ofLp x_1) ^ 2 - 2 * a) * f x) * u x ^ 2)) / 2 + -z / ‖x - c‖ * (f x * u x) ^ 2 + z ^ 2 / 8 * (f x * u x) ^ 2) + 3 * z ^ 5 / (8 * π) * (∫ (x : Space), rexp (-z * ‖x - c‖) * f x * u x) ^ 2
  simp (disch:=fun_prop) only [integral_sub,integral_add,integral_div,integral_finsetSum,integral_const_mul]
  --> ⊢ 0 ≤ (((∑ x, ((∫ (a : Space), f a ^ 2 * pd (unit x) u a ^ 2) - ∫ (a_1 : Space), f a_1 * ((4 * a ^ 2 * (a_1.ofLp x - c.ofLp x) ^ 2 - 2 * a) * f a_1) * u a_1 ^ 2)) / 2 + ∫ (a : Space), -z / ‖a - c‖ * (f a * u a) ^ 2) + z ^ 2 / 8 * ∫ (a : Space), (f a * u a) ^ 2) + …
  simp only [mul_assoc] at g ⊢
  --> g : … ≤ (∑ x, (… - ∫ (x_1 : Space), f x_1 * ((4 * (a ^ 2 * (x_1.ofLp x - c.ofLp x) ^ 2) - 2 * a) * (f x_1 * u x_1 ^ 2)))) / 2 + …
  --> ⊢ 0 ≤ (((∑ x, (… - ∫ (a_1 : Space), f a_1 * ((4 * (a ^ 2 * (a_1.ofLp x - c.ofLp x) ^ 2) - 2 * a) * (f a_1 * u a_1 ^ 2)))) / 2 + …) + …) + 3 * z ^ 5 / (8 * π) * (∫ (x : Space), rexp (-z * ‖x - c‖) * (f x * u x)) ^ 2
  linarith
lemma normB {a z b:ℝ} (ha:0<a) (hz:0<z) (hb:0<b) (c:Space) : ∫x,(rexp (-z*‖x-c‖)*rexp (-a*‖x-c‖^2))^2  ≤  rexp (b^2/(2*a))*(π/(z+b)^3) := by
  have p := add_pos hz hb
  --> p : 0 < z + b
  have k : ((0,0,0):ℕ×ℤ×ℕ)∈hydrogenShells 1 := by simp [hydrogenShells]
  have n := hydrogenState_orthonormal p k k
  --> n : ∫ (x : Space), hydrogenState (z + b) (0, 0, 0) x * hydrogenState (z + b) (0, 0, 0) x = if (0, 0, 0) = (0, 0, 0) then 1 else 0
  simp only [hydrogenState_zero p,←sq,mul_pow,integral_const_mul,if_true] at n
  --> n : √((z + b) ^ 3 / π) ^ 2 * ∫ (a : Space), rexp (-(z + b) * ‖a‖) ^ 2 = 1
  rw [sq_sqrt (by positivity)] at n
  --> n : (z + b) ^ 3 / π * ∫ (a : Space), rexp (-(z + b) * ‖a‖) ^ 2 = 1
  have e : ∫x:Space,rexp (-(z+b)*‖x-c‖)^2=π/(z+b)^3 := by
    rw [integral_sub_right_eq_self (fun x:Space=>rexp (-(z+b)*‖x‖)^2),eq_inv_of_mul_eq_one_right n,inv_div]
  rw [←e,←integral_const_mul]
  --> ⊢ … ≤ ∫ (a_1 : Space), rexp (b ^ 2 / (2 * a)) * rexp (-(z + b) * ‖a_1 - c‖) ^ 2
  refine integral_mono (by fun_prop (disch:=positivity)) (by fun_prop (disch:=positivity)) fun x=>?_
  --> x : Space
  --> ⊢ (rexp (-z * ‖x - c‖) * rexp (-a * ‖x - c‖ ^ 2)) ^ 2 ≤ rexp (b ^ 2 / (2 * a)) * rexp (-(z + b) * ‖x - c‖) ^ 2
  have : 2*b*‖x-c‖-2*a*‖x-c‖^2 ≤ b^2/(2*a) := by rw [le_div_iff₀ (by positivity)];/-> ⊢ (2 * b * ‖x - c‖ - 2 * a * ‖x - c‖ ^ 2) * (2 * a) ≤ b ^ 2 -/ nlinarith [sq_nonneg (b-2*a*‖x-c‖)]
  simp only [sq,←Real.exp_add,exp_le_exp] at this ⊢
  --> this : 2 * b * ‖x - c‖ - 2 * a * (‖x - c‖ * ‖x - c‖) ≤ b * b / (2 * a)
  --> ⊢ -z * ‖x - c‖ + -a * (‖x - c‖ * ‖x - c‖) + (-z * ‖x - c‖ + -a * (‖x - c‖ * ‖x - c‖)) ≤ b * b / (2 * a) + (-(z + b) * ‖x - c‖ + -(z + b) * ‖x - c‖)
  linarith
lemma soE (v r) : so v r=softCoulomb (1/√v) r := (softCoulomb_eq_boys _ _).symm
lemma soM (v) {r s:ℝ} (h:0 ≤ r) (k:r ≤ s) : so v s ≤ so v r := by
  simp only [soE,softCoulomb]
  --> ⊢ 2 / √π * ∫ (t : ℝ) in 0..1 / √v, rexp (-t ^ 2 * s ^ 2) ≤ 2 / √π * ∫ (t : ℝ) in 0..1 / √v, rexp (-t ^ 2 * r ^ 2)
  refine mul_le_mul_of_nonneg_left (intervalIntegral.integral_mono (by positivity) (Continuous.intervalIntegrable (by fun_prop) _ _) (Continuous.intervalIntegrable (by fun_prop) _ _) fun t=>?_) (by positivity)
  --> t : ℝ  ⊢ rexp (-t ^ 2 * s ^ 2) ≤ rexp (-t ^ 2 * r ^ 2)
  simp only [neg_mul];/-> ⊢ rexp (-(t ^ 2 * s ^ 2)) ≤ rexp (-(t ^ 2 * r ^ 2)) -/ gcongr
lemma ggM {a r s:ℝ} (ha:0<a) (h:0 ≤ r) (k:r ≤ s) : gg a s ≤ gg a r := by
  simp only [gg,neg_mul];gcongr
lemma ggP (a r) : 0 ≤ gg a r := sq_nonneg _
lemma edM {i j:ℕ} (h:i ≤ j) (k:j ≤ 51200) : ed i ≤ ed j := by
  have : (j:ℝ) ≤ 51200 := by exact_mod_cast k
  unfold ed;gcongr;/-> ⊢ 0 < 51300 - ↑j -/ linarith
lemma edP {j:ℕ} (k:j ≤ 51200) : 0 ≤ ed j := le_trans (by simp [ed]) (edM j.zero_le k)
def Cell (r:ℝ) (j:ℕ) := j<51200 ∧ ed j ≤ r ∧ (j≠51199 → r ≤ ed (j+1))
lemma cellE {r:ℝ} (h:0 ≤ r) : ∃j,Cell r j := by
  have k (n:ℕ) : ∃j,j<n+1 ∧ ed j ≤ r ∧ (j≠n → r ≤ ed (j+1)) := by
    induction n with
    --> ⊢ ∃ j < 0 + 1, ed j ≤ r ∧ (j ≠ 0 → r ≤ ed (j + 1))
    | zero => exact ⟨0,by simp [ed,h]⟩
    | succ n ih =>
      --> ih : ∃ j < n + 1, ed j ≤ r ∧ (j ≠ n → r ≤ ed (j + 1))
      --> ⊢ ∃ j < n + 1 + 1, ed j ≤ r ∧ (j ≠ n + 1 → r ≤ ed (j + 1))
      obtain ⟨j,a,b,c⟩ := ih
      --> j : ℕ;  a : j < n + 1;  b : ed j ≤ r;  c : j ≠ n → r ≤ ed (j + 1)
      rcases le_total (ed (n+1)) r with d|d
      --> d : ed (n + 1) ≤ r
      · exact ⟨n+1,by simp [d]⟩
      --> d : r ≤ ed (n + 1)
      · exact ⟨j,by omega,b,by grind⟩
  exact k 51199
noncomputable def FF (m a:ℕ) (r:ℝ) := pq m a*so (pw m+pv m a) r-pt m a*pz m a*((1-gg (pa m a) r)/r)-pt m a*(pz m a^2/8+3*pa m a)*gg (pa m a) r+2*pt m a*pa m a^2*(gg (pa m a) r*r^2)
lemma flB {m a j r} (ht:0<pt m a) (hz:0<pz m a) (ha:0<pa m a) (c:Cell r j) : fl m a j ≤ FF m a r := by
  obtain ⟨c,l,u⟩ := c
  --> c : j < 51200;  l : ed j ≤ r;  u : j ≠ 51199 → r ≤ ed (j + 1)
  have p := edP c.le
  --> p : 0 ≤ ed j
  have r0 := p.trans l
  --> r0 : 0 ≤ r
  have pp (h:j≠0) : 0<ed j := lt_of_lt_of_le (by norm_num [ed]) (edM (i:=1) (by omega) c.le)
  have g := ggP (pa m a) r
  --> g : 0 ≤ gg (pa m a) r
  unfold fl FF
  refine add_le_add (sub_le_sub (sub_le_sub ?_ (mul_le_mul_of_nonneg_left ?_ (by positivity))) (mul_le_mul_of_nonneg_left (ggM ha p l) (by positivity))) (mul_le_mul_of_nonneg_left ?_ (by positivity))
  --> ⊢ min (pq m a * so (pw m + pv m a) (ed j)) (pq m a * if j = 51199 then 0 else so (pw m + pv m a) (ed (j + 1))) ≤ pq m a * so (pw m + pv m a) r
  · rcases le_total (pq m a) 0 with q|q
    --> q : pq m a ≤ 0
    · exact min_le_of_left_le (mul_le_mul_of_nonpos_left (soM _ p l) q)
    --> q : 0 ≤ pq m a
    · refine min_le_of_right_le (mul_le_mul_of_nonneg_left ?_ q)
      --> ⊢ (if j = 51199 then 0 else so (pw m + pv m a) (ed (j + 1))) ≤ so (pw m + pv m a) r
      split_ifs with e
      --> e : j = 51199  ⊢ 0 ≤ so (pw m + pv m a) r
      · rw [soE];/-> ⊢ 0 ≤ softCoulomb (1 / √(pw m + pv m a)) r -/ exact softCoulomb_nonneg (by positivity) _
      --> e : ¬j = 51199  ⊢ so (pw m + pv m a) (ed (j + 1)) ≤ so (pw m + pv m a) r
      · exact soM _ r0 (u e)
  --> ⊢ (1 - gg (pa m a) r) / r ≤ if j = 51199 then 1 / ed j else if j = 0 then 2 * pa m a * ed (j + 1) else (1 - gg (pa m a) (ed (j + 1))) / ed j
  · split_ifs with e f
    --> e : j = 51199  ⊢ (1 - gg (pa m a) r) / r ≤ 1 / ed j
    · exact div_le_div₀ zero_le_one (by linarith) (pp (by omega)) l
    --> e : ¬j = 51199;  f : j = 0  ⊢ (1 - gg (pa m a) r) / r ≤ 2 * pa m a * ed (j + 1)
    · refine le_trans (b:=2*pa m a*r) (div_le_of_le_mul₀ r0 (by positivity) ?_) (by have:=u e;/-> this : r ≤ ed (j + 1)  ⊢ 2 * pa m a * r ≤ 2 * pa m a * ed (j + 1) -/ gcongr)
      --> ⊢ 1 - gg (pa m a) r ≤ 2 * pa m a * r * r
      rw [gg,sq,←Real.exp_add]
      --> ⊢ 1 - rexp (-pa m a * r ^ 2 + -pa m a * r ^ 2) ≤ 2 * pa m a * r * r
      linarith [add_one_le_exp (-pa m a*r^2+ -pa m a*r^2)]
    --> e : ¬j = 51199;  f : ¬j = 0  ⊢ (1 - gg (pa m a) r) / r ≤ (1 - gg (pa m a) (ed (j + 1))) / ed j
    · have k := ggM ha le_rfl (r0.trans (u e))
      --> k : gg (pa m a) (ed (j + 1)) ≤ gg (pa m a) 0
      rw [show gg (pa m a) 0=1 by simp [gg]] at k
      --> k : gg (pa m a) (ed (j + 1)) ≤ 1
      exact div_le_div₀ (by linarith) (by linarith [ggM ha r0 (u e)]) (pp f) l
  --> ⊢ (if j = 51199 then 0 else gg (pa m a) (ed (j + 1)) * ed j ^ 2) ≤ gg (pa m a) r * r ^ 2
  · split_ifs with e
    --> e : j = 51199  ⊢ 0 ≤ gg (pa m a) r * r ^ 2
    · positivity
    --> e : ¬j = 51199  ⊢ gg (pa m a) (ed (j + 1)) * ed j ^ 2 ≤ gg (pa m a) r * r ^ 2
    · exact mul_le_mul (ggM ha r0 (u e)) (by gcongr) (by positivity) g
noncomputable def RR (m a:ℕ) : Space := !₂[XX m a 0,XX m a 1,XX m a 2]
lemma dtE (m a b) : dt m a b=‖RR m a-RR m b‖ := by
  unfold dt
  --> ⊢ (if a = b then 0 else dd m a b) = ‖RR m a - RR m b‖
  split_ifs with h
  --> h : a = b  ⊢ 0 = ‖RR m a - RR m b‖
  · simp [h]
  --> h : ¬a = b  ⊢ dd m a b = ‖RR m a - RR m b‖
  · simp [dd,RR,EuclideanSpace.norm_eq,Fin.sum_univ_three,sum_range_succ]
lemma coarse {r j} (c:Cell r j) : ed (256*(j/256)) ≤ r ∧ (j/256=199 ∨ r ≤ ed (256*(j/256+1))) := by
  obtain ⟨a,b,c⟩ := c
  --> a : j < 51200;  b : ed j ≤ r;  c : j ≠ 51199 → r ≤ ed (j + 1)
  exact ⟨(edM (by omega) a.le).trans b,or_iff_not_imp_left.2 fun h=>(c (by omega)).trans (edM (by omega) (by omega))⟩
lemma okB {m a b i j x} (c:Cell ‖x-RR m a‖ i) (d:Cell ‖x-RR m b‖ j) : ok m a b (i/256) (j/256)=1 := by
  have c := coarse c
  --> c : ed (256 * (i / 256)) ≤ ‖x - RR m a‖ ∧ (i / 256 = 199 ∨ ‖x - RR m a‖ ≤ ed (256 * (i / 256 + 1)))
  have d := coarse d
  --> d : ed (256 * (j / 256)) ≤ ‖x - RR m b‖ ∧ (j / 256 = 199 ∨ ‖x - RR m b‖ ≤ ed (256 * (j / 256 + 1)))
  unfold ok
  --> ⊢ (if a = b ∨ (i / 256 = 199 ∨ ed (256 * (j / 256)) ≤ ed (256 * (i / 256 + 1)) + dt m a b) ∧ (j / 256 = 199 ∨ ed (256 * (i / 256)) ≤ ed (256 * (j / 256 + 1)) + dt m a b) ∧ (i / 256 = 199 ∨ j / 256 = 199 ∨ dt m a b ≤ ed (256 * (i / 256 + 1)) + ed (256 * (j / 256 + 1))) then 1 else 0) = 1
  refine if_pos (Or.inr ?_)
  --> ⊢ (i / 256 = 199 ∨ ed (256 * (j / 256)) ≤ ed (256 * (i / 256 + 1)) + dt m a b) ∧ (j / 256 = 199 ∨ ed (256 * (i / 256)) ≤ ed (256 * (j / 256 + 1)) + dt m a b) ∧ (i / 256 = 199 ∨ j / 256 = 199 ∨ dt m a b ≤ ed (256 * (i / 256 + 1)) + ed (256 * (j / 256 + 1)))
  simp only [dtE,←dist_eq_norm] at c d ⊢
  --> c : ed (256 * (i / 256)) ≤ dist x (RR m a) ∧ (i / 256 = 199 ∨ dist x (RR m a) ≤ ed (256 * (i / 256 + 1)))
  --> d : ed (256 * (j / 256)) ≤ dist x (RR m b) ∧ (j / 256 = 199 ∨ dist x (RR m b) ≤ ed (256 * (j / 256 + 1)))
  --> ⊢ (i / 256 = 199 ∨ ed (256 * (j / 256)) ≤ ed (256 * (i / 256 + 1)) + dist (RR m a) (RR m b)) ∧ (j / 256 = 199 ∨ ed (256 * (i / 256)) ≤ ed (256 * (j / 256 + 1)) + dist (RR m a) (RR m b)) ∧ (i / 256 = 199 ∨ j / 256 = 199 ∨ dist (RR m a) (RR m b) ≤ …)
  have := dist_triangle x (RR m a) (RR m b)
  --> this : dist x (RR m b) ≤ dist x (RR m a) + dist (RR m a) (RR m b)
  have := dist_triangle_right x (RR m a) (RR m b)
  --> this : dist x (RR m a) ≤ dist x (RR m b) + dist (RR m a) (RR m b)
  have := dist_triangle_left (RR m a) (RR m b) x
  --> this : dist (RR m a) (RR m b) ≤ dist x (RR m a) + dist x (RR m b)
  exact ⟨c.2.imp id fun _=>by linarith [d.1],d.2.imp id fun _=>by linarith [c.1],c.2.imp id fun _=>d.2.imp id fun _=>by linarith⟩
lemma s16 (f:ℕ→ℕ→ℝ) : ∑a∈range 16,f a (a/4)=∑a∈range 4,∑k∈range 4,f (4*a+k) a := by
  simp [sum_range_succ,add_assoc]
noncomputable def VV (m:ℕ) (x:Space) := ∑a∈range 16,pq m a*softCoulomb (1/√(pw m+pv m a)) ‖x-RR m (a/4)‖-∑a∈range 4,ZZ a/‖x-RR m a‖
@[fun_prop] lemma VW (m) : Weight (VV m) := by unfold VV;/-> ⊢ Weight fun x => ∑ a ∈ range 16, pq m a * softCoulomb (1 / √(pw m + pv m a)) ‖x - RR m (a / 4)‖ - ∑ a ∈ range 4, ZZ a / ‖x - RR m a‖ -/ fun_prop
noncomputable def YY (m a:ℕ) (r:ℝ) := gg (pa m a) r*(-pz m a/r+pz m a^2/8+3*pa m a-2*pa m a^2*r^2)
lemma pointB (h:L.Facts) (m) (hm:m<2) (x) : (∑a∈range 16,pt m a*gg (pa m a) ‖x-RR m (a/4)‖) ≤ 1 ∧ (∑a∈range 16,pt m a*YY m a ‖x-RR m (a/4)‖) ≤ VV m x-lev m := by
  obtain ⟨p,-,z,b,g,-⟩ := h
  --> p : ∀ m < 2, ∀ a < 16, 0 < pt m a ∧ 0 < pz m a ∧ 0 < pa m a ∧ 0 < pv m a ∧ 0 < pb m a
  --> z : ∀ m < 2, ∀ a < 4, ZZ a ≤ ∑ k ∈ range 4, pt m (4 * a + k) * pz m (4 * a + k)
  --> b : ∀ m < 2, ∀ a < 4, ∀ j < 51200, bn m 0 a (j / 256) ≤ ∑ k ∈ range 4, fl m (4 * a + k) j ∧ bn m 1 a (j / 256) ≤ -∑ k ∈ range 4, pt m (4 * a + k) * gg (pa m (4 * a + k)) (ed j)
  --> g : ∀ m < 2, ∀ s < 2, ∀ i < 200, ∀ j < 200, ok m 0 1 i j = 0 ∨ ∀ k < 200, ok m 0 2 i k = 0 ∨ ok m 1 2 j k = 0 ∨ ∀ l < 200, ok m 0 3 i l = 0 ∨ ok m 1 3 j l = 0 ∨ ok m 2 3 k l = 0 ∨ (if s = 0 then lev m else -1) ≤ bn m s 0 i + bn m s 1 j + bn m s 2 k + bn m s 3 l
  choose j c using fun a=>cellE (norm_nonneg (x-RR m a))
  --> j : ℕ → ℕ;  c : ∀ (a : ℕ), Cell ‖x - RR m a‖ (j a)
  have l (a) : j a/256<200 := by have:=(c a).1;/-> this : j a < 51200 -/ omega
  have o (a b) : ¬ok m a b (j a/256) (j b/256)=0 := by rw [okB (c a) (c b)];/-> ⊢ ¬1 = 0 -/ simp
  have G (s) (hs:s<2) : (if s=0 then lev m else -1) ≤ ∑a∈range 4,bn m s a (j a/256) := by
    have A := (g m hm s hs _ (l 0) _ (l 1)).resolve_left (o _ _) _ (l 2)
    --> A : ok m 0 2 (j 0 / 256) (j 2 / 256) = 0 ∨ ok m 1 2 (j 1 / 256) (j 2 / 256) = 0 ∨ ∀ l < 200, ok m 0 3 (j 0 / 256) l = 0 ∨ ok m 1 3 (j 1 / 256) l = 0 ∨ ok m 2 3 (j 2 / 256) l = 0 ∨ (if s = 0 then lev m else -1) ≤ bn m s 0 (j 0 / 256) + bn m s 1 (j 1 / 256) + bn m s 2 (j 2 / 256) + bn m s 3 l
    simp only [o,false_or] at A
    --> A : ∀ l < 200, ok m 0 3 (j 0 / 256) l = 0 ∨ ok m 1 3 (j 1 / 256) l = 0 ∨ ok m 2 3 (j 2 / 256) l = 0 ∨ (if s = 0 then lev m else -1) ≤ bn m s 0 (j 0 / 256) + bn m s 1 (j 1 / 256) + bn m s 2 (j 2 / 256) + bn m s 3 l
    simpa [o,sum_range_succ] using A _ (l 3)
  have P {a k} (ha:a∈range 4) (hk:k∈range 4) := p m hm (4*a+k) (by rw [mem_range] at ha hk;/-> a k : ℕ;  ha : a < 4;  hk : k < 4  ⊢ 4 * a + k < 16 -/ omega)
  --> P : ∀ {a k : ℕ}, a ∈ range 4 → k ∈ range 4 → 0 < pt m (4 * a + k) ∧ 0 < pz m (4 * a + k) ∧ 0 < pa m (4 * a + k) ∧ 0 < pv m (4 * a + k) ∧ 0 < pb m (4 * a + k)
  have B {a} (ha:a∈range 4) := b m hm a (mem_range.1 ha) _ (c a).1
  --> B : ∀ {a : ℕ}, a ∈ range 4 → bn m 0 a (j a / 256) ≤ ∑ k ∈ range 4, fl m (4 * a + k) (j a) ∧ bn m 1 a (j a / 256) ≤ -∑ k ∈ range 4, pt m (4 * a + k) * gg (pa m (4 * a + k)) (ed (j a))
  constructor
  --> ⊢ ∑ a ∈ range 16, pt m a * gg (pa m a) ‖x - RR m (a / 4)‖ ≤ 1
  · rw [s16 fun a b=>pt m a*gg (pa m a) ‖x-RR m b‖]
    --> ⊢ ∑ a ∈ range 4, ∑ k ∈ range 4, pt m (4 * a + k) * gg (pa m (4 * a + k)) ‖x - RR m a‖ ≤ 1
    refine (sum_le_sum (g:=fun a=> -bn m 1 a (j a/256)) fun a ha=>?_).trans ?_
    --> a : ℕ;  ha : a ∈ range 4
    --> ⊢ ∑ k ∈ range 4, pt m (4 * a + k) * gg (pa m (4 * a + k)) ‖x - RR m a‖ ≤ -bn m 1 a (j a / 256)
    · refine le_trans (sum_le_sum fun k hk=>?_) (le_neg.1 (B ha).2)
      --> k : ℕ;  hk : k ∈ range 4
      --> ⊢ pt m (4 * a + k) * gg (pa m (4 * a + k)) ‖x - RR m a‖ ≤ pt m (4 * a + k) * gg (pa m (4 * a + k)) (ed (j a))
      exact mul_le_mul_of_nonneg_left (ggM (P ha hk).2.2.1 (edP (c a).1.le) (c a).2.1) (P ha hk).1.le
    --> ⊢ ∑ i ∈ range 4, -bn m 1 i (j i / 256) ≤ 1
    · rw [sum_neg_distrib];/-> ⊢ -∑ x ∈ range 4, bn m 1 x (j x / 256) ≤ 1 -/ exact neg_le.1 (G 1 (by omega))
  --> ⊢ ∑ a ∈ range 16, pt m a * YY m a ‖x - RR m (a / 4)‖ ≤ VV m x - lev m
  · refine le_trans ?_ (sub_le_sub_left (show lev m ≤ _ from G 0 (by omega)) _)
    --> ⊢ ∑ a ∈ range 16, pt m a * YY m a ‖x - RR m (a / 4)‖ ≤ VV m x - ∑ a ∈ range 4, bn m 0 a (j a / 256)
    rw [VV,s16 fun a b=>pt m a*YY m a ‖x-RR m b‖,s16 fun a b=>pq m a*softCoulomb (1/√(pw m+pv m a)) ‖x-RR m b‖,←sum_sub_distrib,←sum_sub_distrib]
    --> ⊢ ∑ a ∈ range 4, ∑ k ∈ range 4, pt m (4 * a + k) * YY m (4 * a + k) ‖x - RR m a‖ ≤ ∑ x_1 ∈ range 4, (∑ k ∈ range 4, pq m (4 * x_1 + k) * softCoulomb (1 / √(pw m + pv m (4 * x_1 + k))) ‖x - RR m x_1‖ - ZZ x_1 / ‖x - RR m x_1‖ - bn m 0 x_1 (j x_1 / 256))
    refine sum_le_sum fun a ha=>?_
    --> a : ℕ;  ha : a ∈ range 4
    --> ⊢ … ≤ ∑ k ∈ range 4, pq m (4 * a + k) * softCoulomb (1 / √(pw m + pv m (4 * a + k))) ‖x - RR m a‖ - ZZ a / ‖x - RR m a‖ - bn m 0 a (j a / 256)
    have A := (B ha).1.trans (sum_le_sum fun k hk=>flB (P ha hk).1 (P ha hk).2.1 (P ha hk).2.2.1 (c a))
    --> A : bn m 0 a (j a / 256) ≤ ∑ i ∈ range 4, FF m (4 * a + i) ‖x - RR m a‖
    have C := div_le_div_of_nonneg_right (z m hm a (mem_range.1 ha)) (norm_nonneg (x-RR m a))
    --> C : ZZ a / ‖x - RR m a‖ ≤ (∑ k ∈ range 4, pt m (4 * a + k) * pz m (4 * a + k)) / ‖x - RR m a‖
    simp only [sum_range_succ,sum_range_zero,FF,YY,soE] at A C ⊢
    --> C : ZZ a / ‖x - RR m a‖ ≤ (0 + pt m (4 * a + 0) * pz m (4 * a + 0) + pt m (4 * a + 1) * pz m (4 * a + 1) + pt m (4 * a + 2) * pz m (4 * a + 2) + pt m (4 * a + 3) * pz m (4 * a + 3)) / ‖x - RR m a‖
    --> ⊢ (long)
    linear_combination A+C
noncomputable def orb (m a:ℕ) (x:Space) := rexp (-pz m a*‖x-RR m (a/4)‖)*rexp (-pa m a*‖x-RR m (a/4)‖^2)
lemma oneB (h:L.Facts) (m) (hm:m<2) (u) (hu:Test u) : lev m*∫x,u x^2 ≤ form₁ (VV m) u u+∑a∈range 16,wt m a*(∫x,orb m a x*u x)^2 := by
  let F (a x) := gg (pa m a) ‖x-RR m (a/4)‖*gradSq u x/2+YY m a ‖x-RR m (a/4)‖*u x^2
  have P {a} (ha:a∈range 16) := h.1 m hm a (mem_range.1 ha)
  --> P : ∀ {a : ℕ}, a ∈ range 16 → 0 < pt m a ∧ 0 < pz m a ∧ 0 < pa m a ∧ 0 < pv m a ∧ 0 < pb m a
  have I (a) (ha:a∈range 16) : Integrable fun x=>pt m a*F a x := by
    have := (P ha).2.2.1
    --> this : 0 < pa m a
    simp only [F,YY,gg,gradSq];/-> ⊢ Integrable (fun x => pt m a * ((rexp (-pa m a * ‖x - RR m (a / 4)‖ ^ 2) ^ 2 * ∑ k, pd (unit k) u x ^ 2) / 2 + rexp (-pa m a * ‖x - RR m (a / 4)‖ ^ 2) ^ 2 * (-pz m a / ‖x - RR m (a / 4)‖ + pz m a ^ 2 / 8 + 3 * pa m a - 2 * pa m a ^ 2 * ‖x - RR m (a / 4)‖ ^ 2) * u x ^ 2)) volume -/ fun_prop (disch:=positivity)
  have A : 0 ≤ ∑a∈range 16,((∫x,pt m a*F a x)+wt m a*(∫x,orb m a x*u x)^2) := sum_nonneg fun a ha=>by
    --> a : ℕ;  ha : a ∈ range 16
    --> ⊢ 0 ≤ (∫ (x : Space), pt m a * F a x) + wt m a * (∫ (x : Space), orb m a x * u x) ^ 2
    rw [integral_const_mul,wt,mul_assoc,←mul_add]
    --> ⊢ 0 ≤ pt m a * ((∫ (a_1 : Space), F a a_1) + 3 * pz m a ^ 5 / (8 * π) * (∫ (x : Space), orb m a x * u x) ^ 2)
    exact mul_nonneg (P ha).1.le (locGap (P ha).2.2.1 (P ha).2.1 _ hu)
  rw [sum_add_distrib,←integral_finsetSum _ I] at A
  --> A : 0 ≤ (∫ (a : Space), ∑ i ∈ range 16, pt m i * F i a) + ∑ x ∈ range 16, wt m x * (∫ (x_1 : Space), orb m x x_1 * u x_1) ^ 2
  have J : Integrable (gradSq u) := by unfold gradSq;/-> ⊢ Integrable (fun x => ∑ k, pd (unit k) u x ^ 2) volume -/ fun_prop
  have B : ∫x,∑a∈range 16,pt m a*F a x ≤ ∫x,(gradSq u x/2+VV m x*u x^2-lev m*u x^2) := by
    refine integral_mono (integrable_finsetSum _ I) (by fun_prop) fun x=>?_
    --> x : Space  ⊢ ∑ a ∈ range 16, pt m a * F a x ≤ gradSq u x / 2 + VV m x * u x ^ 2 - lev m * u x ^ 2
    obtain ⟨a,b⟩ := pointB h m hm x
    --> a : ∑ a ∈ range 16, pt m a * gg (pa m a) ‖x - RR m (a / 4)‖ ≤ 1
    --> b : ∑ a ∈ range 16, pt m a * YY m a ‖x - RR m (a / 4)‖ ≤ VV m x - lev m
    have a := mul_le_mul_of_nonneg_right a (show 0 ≤ gradSq u x by unfold gradSq;/-> ⊢ 0 ≤ ∑ k, pd (unit k) u x ^ 2 -/ positivity)
    --> a : (∑ a ∈ range 16, pt m a * gg (pa m a) ‖x - RR m (a / 4)‖) * gradSq u x ≤ 1 * gradSq u x
    have b := mul_le_mul_of_nonneg_right b (sq_nonneg (u x))
    --> b : (∑ a ∈ range 16, pt m a * YY m a ‖x - RR m (a / 4)‖) * u x ^ 2 ≤ (VV m x - lev m) * u x ^ 2
    simp only [F,mul_add,←mul_div_assoc,←mul_assoc,sum_add_distrib,←sum_div,←sum_mul]
    --> ⊢ (∑ i ∈ range 16, pt m i * gg (pa m i) ‖x - RR m (i / 4)‖) * gradSq u x / 2 + (∑ i ∈ range 16, pt m i * YY m i ‖x - RR m (i / 4)‖) * u x ^ 2 ≤ …
    linarith
  simp (disch:=fun_prop) only [integral_sub,integral_add,integral_div,integral_const_mul] at B
  --> B : … ≤ ((∫ (a : Space), gradSq u a) / 2 + ∫ (a : Space), VV m a * u a ^ 2) - lev m * ∫ (a : Space), u a ^ 2
  rw [form₁_self (VW m) hu.trial];/-> ⊢ lev m * ∫ (x : Space), u x ^ 2 ≤ ((∫ (x : Space), gradSq u x) / 2 + ∫ (x : Space), VV m x * u x ^ 2) + … -/ linarith
lemma onsB (h:L.Facts) (m) (hm:m<2) (x:Config 15) (hx:∀i j,i≠j→x i≠x j) : ∑i,VV m (x i)+(nr m-15*(1/√(2*π*pw m))-rf m/2) ≤ (molecule 15 8 (nucleiOf 4 ZZ (XX m))).potential x := by
  have A := (onsager_clouds x (w:=fun _=>pw m) (fun _=>h.2.1 m hm) (range 16) (pq m) (fun a=>RR m (a/4)) (v:=pv m) fun a ha=>(h.1 m hm a (mem_range.1 ha)).2.2.2.1).trans (sum_le_sum fun i _=>sum_le_sum fun j hj=>softCoulomb_le _ (norm_sub_pos_iff.2 (hx i j (mem_Iio.1 hj).ne')))
  --> A : ∑ i, (∑ a ∈ range 16, pq m a * softCoulomb (1 / √(pw m + pv m a)) ‖x i - RR m (a / 4)‖ - 1 / √(2 * π * pw m)) - (∑ a ∈ range 16, ∑ b ∈ range 16, pq m a * softCoulomb (1 / √(pv m a + pv m b)) ‖RR m (a / 4) - RR m (b / 4)‖ * pq m b) / 2 ≤ ∑ i, ∑ i_1 < i, 1 / ‖x i - x i_1‖
  have n : nuclearRepulsion (nucleiOf 4 ZZ (XX m))=nr m := nuclearRepulsion_nucleiOf
  simp only [molecule,n,coulomb,sum_nucleiOf,VV,rf,soE,dtE,RR,sum_sub_distrib,sum_const,card_univ,Fintype.card_fin,nsmul_eq_mul,Nat.cast_ofNat] at A ⊢
  --> A : ∑ x_1, ∑ a ∈ range 16, pq m a * softCoulomb (1 / √(pw m + pv m a)) ‖x x_1 - !₂[XX m (a / 4) 0, XX m (a / 4) 1, XX m (a / 4) 2]‖ - 15 * (1 / √(2 * π * pw m)) - (∑ a ∈ range 16, ∑ b ∈ range 16, pq m a * softCoulomb (1 / √(pv m a + pv m b)) ‖!₂[XX m (a / 4) 0, XX m (a / 4) 1, XX m (a / 4) 2] - !₂[XX m (b / 4) 0, XX m (b / 4) 1, XX m (b / 4) 2]‖ * pq m b) / 2 ≤ ∑ i, ∑ i_1 < i, 1 / ‖x i - x i_1‖
  --> ⊢ (long)
  linarith
theorem lowerB (h:L.Facts) (m) (hm:m<2) : low m ≤ (molecule 15 8 (nucleiOf 4 ZZ (XX m))).groundEnergy := by
  have R := regular_molecule 15 8 (nucleiOf 4 ZZ (XX m))
  --> R : Regular (molecule 15 8 (nucleiOf 4 ZZ (XX m)))
  refine R.le_groundEnergy_iff_states.2 fun u ⟨a,b,p,n⟩=>?_
  --> u : (Fin 15 → Space) → ℝ;  x✝ : (molecule 15 8 (nucleiOf 4 ZZ (XX m))).IsState u
  --> a : ContDiff ℝ (↑⊤) u;  b : HasCompactSupport u;  p : (molecule 15 8 (nucleiOf 4 ZZ (XX m))).Allowed u
  --> n : ∫ (x : Fin 15 → Space), u x ^ 2 = 1  ⊢ low m ≤ (molecule 15 8 (nucleiOf 4 ZZ (XX m))).energy u
  have hu : Test u := ⟨a,b⟩
  have P {a} (ha:a∈range 16) := h.1 m hm a (mem_range.1 ha)
  --> P : ∀ {a : ℕ}, a ∈ range 16 → 0 < pt m a ∧ 0 < pz m a ∧ 0 < pa m a ∧ 0 < pv m a ∧ 0 < pb m a
  have w (a) (ha:a∈range 16) : 0 ≤ wt m a := by obtain ⟨_,_,_⟩:=P ha;unfold wt;/-> left✝¹ : 0 < pt m a;  left✝ : 0 < pz m a;  right✝ : 0 < pa m a ∧ 0 < pv m a ∧ 0 < pb m a  ⊢ 0 ≤ pt m a * (3 * pz m a ^ 5 / (8 * π)) -/ positivity
  have f (s) := filling_squares (f:=orb m) (up:=8) s (by omega) p hu (VW m) (fun a ha=>by obtain ⟨_,_,_,_⟩:=P ha;unfold orb;fun_prop (disch:=positivity)) w (oneB h m hm)
  --> f : ∀ (s : ℕ), (↑(spinCount 15 8 s) * lev m - ∑ a ∈ range 16, wt m a * ∫ (y : Space), orb m a y ^ 2) * ∫ (x : Config 15), u x ^ 2 ≤ ∑ i with spin 8 i = s, ((∫ (x : Config 15), gradSqOf i u x) / 2 + ∫ (x : Config 15), VV m (x i) * u x ^ 2)
  have A := add_spins (f 0) (f 1)
  --> A : ((↑(spinCount 15 8 0) * lev m - ∑ a ∈ range 16, wt m a * ∫ (y : Space), orb m a y ^ 2) * ∫ (x : Config 15), u x ^ 2) + (↑(spinCount 15 8 1) * lev m - ∑ a ∈ range 16, wt m a * ∫ (y : Space), orb m a y ^ 2) * ∫ (x : Config 15), u x ^ 2 ≤ ∑ i, ((∫ (x : Config 15), gradSqOf i u x) / 2 + ∫ (x : Config 15), VV m (x i) * u x ^ 2)
  have T : ∑a∈range 16,wt m a*∫x,orb m a x^2 ≤ tr m := sum_le_sum fun a ha=>mul_le_mul_of_nonneg_left (normB (P ha).2.2.1 (P ha).2.1 (P ha).2.2.2.2 _) (w a ha)
  have W := R.weight
  --> W : Weight (molecule 15 8 (nucleiOf 4 ZZ (XX m))).potential
  have B : ∫x,(∑i,VV m (x i)*u x^2+(nr m-15*(1/√(2*π*pw m))-rf m/2)*u x^2) ≤ ∫x,(molecule 15 8 (nucleiOf 4 ZZ (XX m))).potential x*u x^2 := by
    refine integral_mono_ae (by unfold VV;fun_prop) (by fun_prop) (ae_distinct.mono fun x hx=>?_)
    --> x : Config 15;  hx : ∀ (i j : Fin 15), i ≠ j → x i ≠ x j  ⊢ (fun x => …) x ≤ (fun x => …) x
    simp only [←sum_mul,←add_mul]
    --> ⊢ (∑ i, VV m (x i) + …) * u x ^ 2 ≤ …
    exact mul_le_mul_of_nonneg_right (onsB h m hm x hx) (sq_nonneg _)
  rw [integral_add (by unfold VV;fun_prop) (by fun_prop),integral_finsetSum _ (by intros;unfold VV;fun_prop),integral_const_mul,n] at B
  --> B : (∑ i, ∫ (a : Fin 15 → Space), VV m (a i) * u a ^ 2) + … * 1 ≤ …
  rw [energy_eq W hu.trial]
  --> ⊢ low m ≤ ∑ i, (∫ (x : Config 15), gradSqOf i u x) / (2 * ….mass i) + ∫ (x : Fin 15 → Space), (molecule 15 8 (nucleiOf 4 ZZ (XX m))).potential x * u x ^ 2
  simp only [show ∀i,(molecule 15 8 (nucleiOf 4 ZZ (XX m))).mass i=1 from fun _=>rfl,mul_one]
  --> ⊢ low m ≤ ∑ x, (∫ (x_1 : Config 15), gradSqOf x u x_1) / 2 + …
  rw [n,sum_add_distrib] at A
  --> A : … * 1 + … * 1 ≤ ∑ x, (∫ (x_1 : Config 15), gradSqOf x u x_1) / 2 + ∑ x, ∫ (x_1 : Config 15), VV m (x_1 x) * u x_1 ^ 2
  norm_num [spinCount] at A
  --> A : (8 * lev m - …) + (7 * lev m - …) ≤ …
  linarith [h.2.2.2.2.2.1 m hm]
end
end

-- Module U
section
section
open QM Numerics Finset
noncomputable def bas (m p:ℕ) := gto (ex m p) !₂[cen m p 0,cen m p 1,cen m p 2] (fun _=>0)
theorem upperB (h:L.Facts) (m) (hm:m<2) : (molecule 15 8 (nucleiOf 4 ZZ (XX m))).groundEnergy ≤ upp m := by
  obtain ⟨-,-,-,-,-,-,h1,h2,h3,-⟩ := h
  --> h1 : ∀ m < 2, ∀ p < 54, 0 < ex m p;  h2 : ∀ m < 2, ∀ s < 2, ∀ i < 8 - s, 0 < WW m s i i
  --> h3 : ∀ m < 2, en m ≤ upp m
  have hb : ∀p<54, Trial (bas m p) := fun p hp => by have := h1 m hm p hp; unfold bas; /-> p : ℕ;  hp : p < 54;  this : 0 < ex m p  ⊢ Trial (gto (ex m p) !₂[cen m p 0, cen m p 1, cen m p 2] fun x => 0) -/ fun_prop (disch:=assumption)
  have po {p q} (hp:p<54) (hq:q<54) := add_pos (h1 m hm p hp) (h1 m hm q hq)
  --> po : ∀ {p q : ℕ}, p < 54 → q < 54 → 0 < ex m p + ex m q
  have o (s) (hs:s<2) : Orbitals (8-s) (combine 54 (bas m) (UU m s)) := by
    refine orbitals_of_gramSchmidt hb (ov m) (co m s) (WW m s) ?_ ?_ ?_ (h2 m hm s hs)
    --> ⊢ ∀ p < 54, ∀ q < 54, ∫ (y : Space), bas m p y * bas m q y = ov m p q
    · intro p hp q hq
      --> p : ℕ;  hp : p < 54;  q : ℕ;  hq : q < 54
      unfold bas
      --> ⊢ ∫ (y : Space), gto (ex m p) !₂[cen m p 0, cen m p 1, cen m p 2] (fun x => 0) y * gto (ex m q) !₂[cen m q 0, cen m q 1, cen m q 2] (fun x => 0) y = ov m p q
      rw [gto_overlap (po hp hq)]
      --> ⊢ ∏ k, qm_overlap (ex m p) (!₂[cen m p 0, cen m p 1, cen m p 2].ofLp k) 0 (ex m q) (!₂[cen m q 0, cen m q 1, cen m q 2].ofLp k) 0 = ov m p q
      simp [ov,Fin.prod_univ_three,prod_range_succ]
    --> ⊢ ∀ j < 8 - s, ∀ i ≤ j, WW m s i j = ∑ p ∈ range 54, co m s j p * ∑ q ∈ range 54, ov m p q * co m s i q - ∑ k ∈ range i, WW m s k j * WW m s k i / WW m s k k
    · intro j _ i _; /-> j : ℕ;  a✝¹ : j < 8 - s;  i : ℕ;  a✝ : i ≤ j -/ rw [WW]
    --> ⊢ ∀ (i p : ℕ), UU m s i p = (co m s i p - ∑ k ∈ range i, WW m s k i / √(WW m s k k) * UU m s k p) / √(WW m s i i)
    · intro i p; /-> i p : ℕ -/ rw [UU]
  have a := o 0 (by omega)
  --> a : Orbitals (8 - 0) (combine 54 (bas m) (UU m 0))
  have b := o 1 (by omega)
  --> b : Orbitals (8 - 1) (combine 54 (bas m) (UU m 1))
  obtain ⟨t,p,n⟩ := occupy_spec (N:=15) a b rfl
  --> t : Trial (occupy 15 (8 - 0) (combine 54 (bas m) (UU m 0)) (combine 54 (bas m) (UU m 1)))
  --> p : Pauli (8 - 0) (occupy 15 (8 - 0) (combine 54 (bas m) (UU m 0)) (combine 54 (bas m) (UU m 1)))
  --> n : ∫ (x : Config 15), occupy 15 (8 - 0) (combine 54 (bas m) (UU m 0)) (combine 54 (bas m) (UU m 1)) x ^ 2 = 1
  have e := (elements_molecule 15 8 (nucleiOf 4 ZZ (XX m))).density (P:=PP m) (Q:=QQ m) hb a b rfl (fun _ _=>rfl) (fun _ _=>rfl)
  refine (regular_molecule _ _ _).groundEnergy_le ((smoothable_pauli 8).admits t p) (by rw [n];simp) ?_
  --> ⊢ ….energy (occupy 15 (8 - 0) (combine 54 (bas m) (UU m 0)) (combine 54 (bas m) (UU m 1))) ≤ upp m * ∫ (x : Config 15), occupy 15 (8 - 0) (combine 54 (bas m) (UU m 0)) (combine 54 (bas m) (UU m 1)) x ^ 2
  rw [n,mul_one,←form_self,e,nuclearRepulsion_nucleiOf]
  refine le_trans (le_of_eq ?_) (h3 m hm)
  unfold en
  refine congrArg₂ (·+·) (congrArg₂ (·+·) rfl ?_) (congrArg (·/(2:ℝ)) ?_)
  --> ⊢ ∑ p ∈ range 54, ∑ q ∈ range 54, (PP m p q + QQ m p q) * form₁ (fun y => -(List.map (fun n => n.1 / ‖y - n.2‖) (nucleiOf 4 ZZ (XX m))).sum) (bas m p) (bas m q) = ∑ p ∈ range 54, ∑ q ∈ range 54, (PP m p q + QQ m p q) * hh m p q
  · refine sum_congr rfl fun p hp=>sum_congr rfl fun q hq=>congrArg _ ?_
    --> p : ℕ;  hp : p ∈ range 54;  q : ℕ;  hq : q ∈ range 54  ⊢ … = hh m p q
    rw [mem_range] at hp hq
    --> hp : p < 54;  hq : q < 54
    have := hb p hp
    --> this : Trial (bas m p)
    have := hb q hq
    --> this : Trial (bas m q)
    simp only [form₁,sum_nucleiOf,neg_mul,←sub_eq_add_neg,sum_mul,div_eq_mul_one_div (ZZ _),mul_assoc]
    --> ⊢ ∫ (x : Space), ∑ k, pd (unit k) (bas m p) x * pd (unit k) (bas m q) x / 2 - ∑ x_1 ∈ range 4, ZZ x_1 * (1 / ‖x - !₂[XX m x_1 0, XX m x_1 1, XX m x_1 2]‖ * (bas m p x * bas m q x)) = hh m p q
    simp (disch:=fun_prop) only [integral_sub,integral_finsetSum,integral_div,integral_const_mul]
    --> ⊢ ∑ x, (∫ (a : Space), pd (unit x) (bas m p) a * pd (unit x) (bas m q) a) / 2 - ∑ x ∈ range 4, ZZ x * ∫ (a : Space), 1 / ‖a - !₂[XX m x 0, XX m x 1, XX m x 2]‖ * (bas m p a * bas m q a) = hh m p q
    simp only [bas,gto_slopes (po hp hq),gto_coulomb (po hp hq),hh]
    refine congrArg₂ (·-·) ?_ (sum_congr rfl fun a _=>congrArg _ ?_)
    --> ⊢ ∑ x, (∏ x_1, if x_1 = x then qm_slopes (ex m p) (![cen m p 0, cen m p 1, cen m p 2] x_1) 0 (ex m q) (![cen m q 0, cen m q 1, cen m q 2] x_1) 0 else qm_overlap (ex m p) (![cen m p 0, cen m p 1, cen m p 2] x_1) 0 (ex m q) (![cen m q 0, cen m q 1, cen m q 2] x_1) 0) / 2 = ∑ k ∈ range 3, ki m p q k / 2
    · simp [ki,Fin.prod_univ_three,Fin.sum_univ_three,prod_range_succ,sum_range_succ]
    --> a : ℕ;  x✝ : a ∈ range 4
    --> ⊢ (2 * Real.pi / (ex m p + ex m q) * hermiteSum (ex m p) !₂[cen m p 0, cen m p 1, cen m p 2] (fun x => 0) (ex m q) !₂[cen m q 0, cen m q 1, cen m q 2] (fun x => 0) fun t => hermiteCoulomb 0 (ex m p + ex m q) t (productCentre (ex m p) !₂[cen m p 0, cen m p 1, cen m p 2] (ex m q) !₂[cen m q 0, cen m q 1, cen m q 2] - !₂[XX m a 0, XX m a 1, XX m a 2])) = nu m p q a
    · simp [nu,hermiteSum,hermiteCoulomb_zero,productCentre,ee,kk,pc,sum_range_succ,mul_assoc]
  --> ⊢ ∑ p ∈ range 54, ∑ q ∈ range 54, ∑ r ∈ range 54, ∑ s ∈ range 54, ((PP m p q + QQ m p q) * (PP m r s + QQ m r s) - PP m p s * PP m q r - QQ m p s * QQ m q r) * ∫ (y : Space) (z : Space), (bas m p * bas m q) y * (bas m r * bas m s) z / ‖y - z‖ = ∑ p ∈ range 54, ∑ q ∈ range 54, ∑ r ∈ range 54, ∑ s ∈ range 54, ((PP m p q + QQ m p q) * (PP m r s + QQ m r s) - PP m p s * PP m q r - QQ m p s * QQ m q r) * er m p q r s
  · refine sum_congr rfl fun p hp=>sum_congr rfl fun q hq=>sum_congr rfl fun r hr=>sum_congr rfl fun s hs=>congrArg _ ?_
    --> p : ℕ;  hp : p ∈ range 54;  q : ℕ;  hq : q ∈ range 54;  r : ℕ;  hr : r ∈ range 54;  s : ℕ
    --> hs : s ∈ range 54
    --> ⊢ ∫ (y : Space) (z : Space), (bas m p * bas m q) y * (bas m r * bas m s) z / ‖y - z‖ = er m p q r s
    rw [mem_range] at hp hq hr hs
    --> hp : p < 54;  hq : q < 54;  hr : r < 54;  hs : s < 54
    simp only [Pi.mul_apply,bas]
    --> ⊢ ∫ (y : Space) (z : Space), gto (ex m p) !₂[cen m p 0, cen m p 1, cen m p 2] (fun x => 0) y * gto (ex m q) !₂[cen m q 0, cen m q 1, cen m q 2] (fun x => 0) y * (gto (ex m r) !₂[cen m r 0, cen m r 1, cen m r 2] (fun x => 0) z * gto (ex m s) !₂[cen m s 0, cen m s 1, cen m s 2] (fun x => 0) z) / ‖y - z‖ = er m p q r s
    rw [gto_repulsion (po hp hq) (po hr hs)]
    simp [er,hermiteSum,hermiteCoulomb_zero,productCentre,ee,kk,pc,sum_range_succ,mul_assoc]
end
end

-- Module Main
def Main.Facts : Prop :=
  ((-(31.1117 : ℝ)) < ((Numerics.«low» (0 : ℕ)) - (Numerics.«upp» (1 : ℕ)))) ∧
  (((Numerics.«upp» (0 : ℕ)) - (Numerics.«low» (1 : ℕ))) < (32.2716 : ℝ)) ∧
  True
theorem Facts.L (h : _root_.Facts) : L.Facts := …  -- left out, as it's much like another proof
theorem Facts.Main (h : _root_.Facts) : Main.Facts :=
  ⟨h.2.2.2.2.2.2.2.2.2.1, h.2.2.2.2.2.2.2.2.2.2.1, trivial⟩
section
theorem main : Facts → Claim (-31.1117) ∧ ¬Claim (32.2716) := by
  intro h
  --> h : Facts
  have a := lowerB h.L 0 (by omega)
  --> a : Numerics.low 0 ≤ (molecule 15 8 (QM.nucleiOf 4 Numerics.ZZ (Numerics.XX 0))).groundEnergy
  have b := lowerB h.L 1 (by omega)
  --> b : Numerics.low 1 ≤ (molecule 15 8 (QM.nucleiOf 4 Numerics.ZZ (Numerics.XX 1))).groundEnergy
  have c := upperB h.L 0 (by omega)
  --> c : (molecule 15 8 (QM.nucleiOf 4 Numerics.ZZ (Numerics.XX 0))).groundEnergy ≤ Numerics.upp 0
  have d := upperB h.L 1 (by omega)
  --> d : (molecule 15 8 (QM.nucleiOf 4 Numerics.ZZ (Numerics.XX 1))).groundEnergy ≤ Numerics.upp 1
  rw [show QM.nucleiOf 4 Numerics.ZZ (Numerics.XX 0) = geometryA from rfl] at a c
  --> a : Numerics.low 0 ≤ (molecule 15 8 geometryA).groundEnergy
  --> c : (molecule 15 8 geometryA).groundEnergy ≤ Numerics.upp 0
  rw [show QM.nucleiOf 4 Numerics.ZZ (Numerics.XX 1) = geometryB from rfl] at b d
  --> b : Numerics.low 1 ≤ (molecule 15 8 geometryB).groundEnergy
  --> d : (molecule 15 8 geometryB).groundEnergy ≤ Numerics.upp 1
  obtain ⟨e,f,-⟩ := h.Main
  --> e : -31.1117 < Numerics.low 0 - Numerics.upp 1;  f : Numerics.upp 0 - Numerics.low 1 < 32.2716
  unfold Claim quantity
  --> ⊢ -31.1117 ≤ (molecule 15 8 geometryA).groundEnergy - (molecule 15 8 geometryB).groundEnergy ∧ ¬32.2716 ≤ (molecule 15 8 geometryA).groundEnergy - (molecule 15 8 geometryB).groundEnergy
  constructor <;> linarith
end
```
